# Turning C₄H₁₀BBe into C₃H₁₀BLiN: bounds proved in Lean

## Problem

I want rigorous lower and upper bounds on the change in the ground-state energy of a model transition state for passing a hydrogen atom from C₃H₈ to CH₂BBe when the charge of C13 rises to 7 and the charge of Be12 falls to 3, in hartree. It keeps its 43 electrons, and no nucleus moves. The number after an element's symbol is that nucleus's place in the list, counted from 1. The Hamiltonian is the nonrelativistic Coulomb one, with fixed point nuclei, and each energy includes their repulsion. The Lean file below gives their positions in bohr. Each energy is the infimum over states of every spin.

## Result

The exact value is between -3702.03 and 3702.04.

## The claim in Lean 4

```lean
import Mathlib

open MeasureTheory

abbrev Space := EuclideanSpace ℝ (Fin 3)

/-- `N` quantum particles: their masses, their potential energy, and a condition on their wave function. -/
structure Particles (N : ℕ) where
  mass : Fin N → ℝ
  potential : (Fin N → Space) → ℝ
  Allowed : ((Fin N → Space) → ℝ) → Prop

def Particles.IsState {N : ℕ} (S : Particles N) (ψ : (Fin N → Space) → ℝ) : Prop :=
  ContDiff ℝ (⊤ : ℕ∞) ψ ∧ HasCompactSupport ψ ∧ S.Allowed ψ ∧ ∫ x, ψ x ^ 2 = 1

noncomputable def kinetic {N : ℕ} (mass : Fin N → ℝ) (ψ : (Fin N → Space) → ℝ)
    (x : Fin N → Space) : ℝ :=
  ∑ i, ∑ k, fderiv ℝ ψ x (Pi.single i (EuclideanSpace.single k 1)) ^ 2 / (2 * mass i)

noncomputable def Particles.energy {N : ℕ} (S : Particles N) (ψ : (Fin N → Space) → ℝ) : ℝ :=
  ∫ x, (kinetic S.mass ψ x + S.potential x * ψ x ^ 2)

noncomputable def Particles.groundEnergy {N : ℕ} (S : Particles N) : ℝ :=
  sInf (S.energy '' {ψ | S.IsState ψ})

/-- The Pauli principle for electrons, of which the first `up` have spin up and the rest spin down. -/
def Pauli {N : ℕ} (up : ℕ) (ψ : (Fin N → Space) → ℝ) : Prop :=
  ∀ i j : Fin N, i ≠ j → (i.val < up ↔ j.val < up) → ∀ x, ψ (x ∘ Equiv.swap i j) = -ψ x

/-- The Coulomb energy of electrons at `x`, among nuclei given as (charge, position). -/
noncomputable def coulomb {N : ℕ} (nuclei : List (ℝ × Space)) (x : Fin N → Space) : ℝ :=
  ∑ i, ((∑ j ∈ Finset.Iio i, 1 / ‖x i - x j‖) - (nuclei.map fun n => n.1 / ‖x i - n.2‖).sum)

/-- The Coulomb repulsion of the nuclei, with each pair counted once. -/
noncomputable def nuclearRepulsion : List (ℝ × Space) → ℝ
  | [] => 0
  | n :: rest => (rest.map fun m => n.1 * m.1 / ‖n.2 - m.2‖).sum + nuclearRepulsion rest

/-- `N` electrons, `up` of them with spin up, among fixed nuclei. -/
noncomputable def molecule (N up : ℕ) (nuclei : List (ℝ × Space)) : Particles N where
  mass _ := 1
  potential x := coulomb nuclei x + nuclearRepulsion nuclei
  Allowed := Pauli up

/-- The same particles, with a further condition on their wave function. -/
def Particles.restrict {N : ℕ} (S : Particles N) (P : ((Fin N → Space) → ℝ) → Prop) : Particles N :=
  { S with Allowed := fun ψ => S.Allowed ψ ∧ P ψ }

/-- The same particles, with `V` added to their potential energy. -/
def Particles.perturb {N : ℕ} (S : Particles N) (V : (Fin N → Space) → ℝ) : Particles N :=
  { S with potential := fun x => S.potential x + V x }

/-- The energy levels, by the min-max principle. They are counted from 0, with multiplicity. -/
noncomputable def Particles.level {N : ℕ} (S : Particles N) (k : ℕ) : ℝ :=
  sInf {E | ∃ ψ : Fin (k + 1) → (Fin N → Space) → ℝ, ∀ c : Fin (k + 1) → ℝ, ∑ a, c a ^ 2 = 1 →
    S.IsState (∑ a, c a • ψ a) ∧ S.energy (∑ a, c a • ψ a) ≤ E}

noncomputable def mean {N : ℕ} (f ψ : (Fin N → Space) → ℝ) : ℝ :=
  ∫ x, f x * ψ x ^ 2

/-- The value of `A` in the ground state, or its least value if there are several: the lower limit of
`A ψ` as the energy of `ψ` tends to the lowest. -/
noncomputable def Particles.groundValue {N : ℕ} (S : Particles N) (A : ((Fin N → Space) → ℝ) → ℝ) : ℝ :=
  sSup {a | ∃ ε > 0, ∀ ψ, S.IsState ψ → S.energy ψ ≤ S.groundEnergy + ε → a ≤ A ψ}

noncomputable def changed : List (ℝ × Space) :=
  [(6, !₂[-0.009, -0.051, -5.689]), (6, !₂[-0.028, -0.866, -2.928]), (6, !₂[0.043, 1.398, -1.151]),
   (1, !₂[-1.641, 1.128, -6.102]), (1, !₂[1.689, 1.028, -6.109]), (1, !₂[-0.061, -1.689, -6.931]),
   (1, !₂[-1.728, -1.977, -2.553]), (1, !₂[1.603, -2.077, -2.56]), (1, !₂[1.743, 2.51, -1.47]),
   (1, !₂[-1.588, 2.61, -1.464]), (1, !₂[0.025, 0.637, 1.282]), (3, !₂[-0.036, 2.069, 5.952]),
   (7, !₂[0.007, -0.125, 3.719]), (5, !₂[0.016, -2.424, 4.888]), (1, !₂[-0.07, 3.786, 7.779]),
   (1, !₂[0.019, -4.249, 6.169])]

noncomputable def nuclei : List (ℝ × Space) :=
  [(6, !₂[-0.009, -0.051, -5.689]), (6, !₂[-0.028, -0.866, -2.928]), (6, !₂[0.043, 1.398, -1.151]),
   (1, !₂[-1.641, 1.128, -6.102]), (1, !₂[1.689, 1.028, -6.109]), (1, !₂[-0.061, -1.689, -6.931]),
   (1, !₂[-1.728, -1.977, -2.553]), (1, !₂[1.603, -2.077, -2.56]), (1, !₂[1.743, 2.51, -1.47]),
   (1, !₂[-1.588, 2.61, -1.464]), (1, !₂[0.025, 0.637, 1.282]), (4, !₂[-0.036, 2.069, 5.952]),
   (6, !₂[0.007, -0.125, 3.719]), (5, !₂[0.016, -2.424, 4.888]), (1, !₂[-0.07, 3.786, 7.779]),
   (1, !₂[0.019, -4.249, 6.169])]

noncomputable def quantity : ℝ :=
  (molecule 43 22 changed).groundEnergy
    - (molecule 43 22 nuclei).groundEnergy

def Claim (bound : ℝ) : Prop :=
  bound ≤ quantity
```

No numerical facts are assumed, so `Facts` below is just `True`.

## Proof

Comments that start with `-->` or `/->` are Lean's own output: what is new in the first goal and its hypotheses before the next tactic, apart from very long entries. In them, … is a subterm that hasn't changed since that goal or hypothesis was last shown.

```lean
set_option maxHeartbeats 2000000
noncomputable section
abbrev X := Fin 43 → Space
abbrev ee (i:Fin 43) (k:Fin 3) : X := Pi.single i (EuclideanSpace.single k 1)
abbrev St := (molecule 43 22 []).IsState
def D (f:X→ℝ) (v x:X) := fderiv ℝ f x v
variable {f:X→ℝ}
lemma dc (h:St f) (v) : Continuous (D f v) := (h.1.continuous_fderiv (by simp)).clm_apply continuous_const
lemma im (h:St f) {g:X→ℝ} (c:Continuous g) : Integrable fun x=>g x*f x :=
 (c.mul h.1.continuous).integrable_of_hasCompactSupport h.2.1.mul_left
lemma iq (h:St f) {g:X→ℝ} (c:Continuous g) : Integrable fun x=>g x*f x^2 := by
 simpa [sq,mul_assoc] using im h (c.mul h.1.continuous)
lemma di (h:St f) (v) : Integrable fun x=>D f v x^2 := by
 simp only [sq]
 --> ⊢ Integrable (fun x => D f v x * D f v x) volume
 exact ((dc h v).mul (dc h v)).integrable_of_hasCompactSupport (h.2.1.fderiv_apply ℝ v).mul_left
lemma ibp (h:St f) (v) (g p:X→ℝ) (c:Continuous g) (d:Continuous p)
 (e:∀x,HasLineDerivAt ℝ g (p x) x v) : ∫x,(86*p x-7396*g x^2)*f x^2 ≤ ∫x,D f v x^2 := by
 have j:Integrable fun x=>g x*(2*D f v x*f x) := by
  have := dc h v
  --> this : Continuous (D f v)
  simpa only [mul_assoc] using im h (g:=fun x=>g x*2*D f v x) (by fun_prop)
 have b:=integral_bilinear_hasLineDerivAt_right_eq_neg_left_of_integrable (μ:=volume) (B:=ContinuousLinearMap.mul ℝ ℝ) (f:=g) (f':=p) (g:=fun x=>f x^2) (g':=fun x=>2*D f v x*f x) (v:=v) (iq h d) j (iq h c) (fun x _=>e x) (fun x _=>by
  --> x : X;  x✝ : x ∈ tsupport g  ⊢ HasLineDerivAt ℝ (fun x => f x ^ 2) (2 * D f v x * f x) x v
  have := ((h.1.differentiable (by simp) x).hasFDerivAt.pow 2).hasLineDerivAt v
  --> this : HasLineDerivAt ℝ (fun x => f x ^ 2) (((2 • f x ^ (2 - 1)) • fderiv ℝ f x) v) x v
  simpa [D,mul_right_comm] using this)
 --> b : ∫ (x : X), ((ContinuousLinearMap.mul ℝ ℝ) (g x)) (2 * D f v x * f x) = -∫ (x : X), ((ContinuousLinearMap.mul ℝ ℝ) (p x)) (f x ^ 2)
 simp only [ContinuousLinearMap.mul_apply'] at b
 --> b : ∫ (x : X), g x * (2 * D f v x * f x) = -∫ (x : X), p x * f x ^ 2
 have k:=((iq h d).fun_add j).const_mul 86
 --> k : Integrable (fun x => 86 * (p x * f x ^ 2 + g x * (2 * D f v x * f x))) volume
 have m:=integral_mono (iq h (g:=fun x=>86*p x-7396*g x^2) (by fun_prop)) ((di h v).fun_add k) (fun x=>by dsimp only; /-> x : X  ⊢ (86 * p x - 7396 * g x ^ 2) * f x ^ 2 ≤ D f v x ^ 2 + 86 * (p x * f x ^ 2 + g x * (2 * D f v x * f x)) -/ nlinarith [sq_nonneg (D f v x+86*g x*f x)])
 --> m : ∫ (x : X), (86 * p x - 7396 * g x ^ 2) * f x ^ 2 ≤ ∫ (x : X), D f v x ^ 2 + 86 * (p x * f x ^ 2 + g x * (2 * D f v x * f x))
 rw [integral_add (di h v) k,integral_const_mul,integral_add (iq h d) j] at m
 --> m : … ≤ (∫ (a : X), D f v a ^ 2) + 86 * ((∫ (a : X), p a * f a ^ 2) + ∫ (a : X), g a * (2 * D f v a * f a))
 linarith
def T (f:X→ℝ) (i) := ∑k,∫x,D f (ee i k) x^2
lemma reg (h:St f) (i) (a:Space) (e:ℝ) (he:0<e) :
 Integrable (fun x=>1/√(‖x i-a‖^2+e)*f x^2) ∧ ∫x,1/√(‖x i-a‖^2+e)*f x^2 ≤ (T f i+7396)/172 := by
 let s (x:X):=√(‖x i-a‖^2+e)
 have sp x:0<s x := by positivity
 have sn x:=(sp x).ne'
 --> sn : ∀ (x : X), s x ≠ 0
 have sc:Continuous s := by fun_prop
 let g k (x:X):=(x i k-a k)/s x
 let p k x:=(1-g k x^2)/s x
 have gc k:Continuous (g k):=Continuous.div (by fun_prop) sc sn
 have pc k:Continuous (p k):=(continuous_const.sub ((gc k).pow 2)).div sc sn
 have b k:=ibp h (ee i k) _ _ (gc k) (pc k) (fun x=>by
  --> k : Fin 3;  x : X  ⊢ HasLineDerivAt ℝ (g k) (p k x) x (ee i k)
  have q (t:ℝ):‖(x+t•ee i k) i-a‖^2=‖x i-a‖^2+t*(2*(x i k-a k)+t) := by
   simp only [EuclideanSpace.real_norm_sq_eq,Fin.sum_univ_three]
   --> ⊢ ((x + t • ee i k) i - a).ofLp 0 ^ 2 + ((x + t • ee i k) i - a).ofLp 1 ^ 2 + ((x + t • ee i k) i - a).ofLp 2 ^ 2 = (x i - a).ofLp 0 ^ 2 + (x i - a).ofLp 1 ^ 2 + (x i - a).ofLp 2 ^ 2 + …
   fin_cases k <;> simp [ee] <;> ring
  have t:=hasDerivAt_id' (0:ℝ)
  --> t : HasDerivAt (fun x => x) 1 0
  have u:=((t.const_add (x i k)).sub_const (a k)).fun_div ((((t.fun_mul (t.const_add (2*(x i k-a k)))).const_add (‖x i-a‖^2)).add_const e).sqrt (by simp;positivity)) (by simpa using sn x)
  --> u : HasDerivAt (fun y => ((x i).ofLp k + y - a.ofLp k) / √(‖x i - a‖ ^ 2 + y * (2 * ((x i).ofLp k - a.ofLp k) + y) + e)) ((1 * √(‖x i - a‖ ^ 2 + 0 * (2 * ((x i).ofLp k - a.ofLp k) + 0) + e) - ((x i).ofLp k + 0 - a.ofLp k) * ((1 * (2 * ((x i).ofLp k - a.ofLp k) + 0) + 0 * 1) / (2 * √(‖x i - a‖ ^ 2 + 0 * (2 * ((x i).ofLp k - a.ofLp k) + 0) + e)))) / √(‖x i - a‖ ^ 2 + 0 * (2 * ((x i).ofLp k - a.ofLp k) + 0) + e) ^ 2) 0
  unfold HasLineDerivAt
  --> ⊢ HasDerivAt (fun t => g k (x + t • ee i k)) (p k x) 0
  simp only [g,s,q]
  --> ⊢ HasDerivAt (fun t => (((x + t • ee i k) i).ofLp k - a.ofLp k) / √(‖x i - a‖ ^ 2 + t * (2 * ((x i).ofLp k - a.ofLp k) + t) + e)) (p k x) 0
  refine (u.congr_deriv ?_).congr_of_eventuallyEq (.of_forall fun t=>by simp [ee])
  --> ⊢ (1 * √(‖x i - a‖ ^ 2 + 0 * (2 * ((x i).ofLp k - a.ofLp k) + 0) + e) - ((x i).ofLp k + 0 - a.ofLp k) * ((1 * (2 * ((x i).ofLp k - a.ofLp k) + 0) + 0 * 1) / (2 * √(‖x i - a‖ ^ 2 + 0 * (2 * ((x i).ofLp k - a.ofLp k) + 0) + e)))) / √(‖x i - a‖ ^ 2 + 0 * (2 * ((x i).ofLp k - a.ofLp k) + 0) + e) ^ 2 = p k x
  simp [p,g,s]
  --> ⊢ (√(‖x i - a‖ ^ 2 + e) - ((x i).ofLp k - a.ofLp k) * (2 * ((x i).ofLp k - a.ofLp k) / (2 * √(‖x i - a‖ ^ 2 + e)))) / √(‖x i - a‖ ^ 2 + e) ^ 2 = (1 - (((x i).ofLp k - a.ofLp k) / √(‖x i - a‖ ^ 2 + e)) ^ 2) / √(‖x i - a‖ ^ 2 + e)
  field_simp)
 --> b : ∀ (k : Fin 3), ∫ (x : X), (86 * p k x - 7396 * g k x ^ 2) * f x ^ 2 ≤ ∫ (x : X), D f (ee i k) x ^ 2
 have j k:=iq h (g:=fun x=>86*p k x-7396*g k x^2) (((pc k).const_mul _).sub (((gc k).pow 2).const_mul _))
 --> j : ∀ (k : Fin 3), Integrable (fun x => (86 * p k x - 7396 * g k x ^ 2) * f x ^ 2) volume
 have l:=iq h (g:=fun x=>1/s x) (continuous_const.div sc sn)
 --> l : Integrable (fun x => 1 / s x * f x ^ 2) volume
 have o:=iq h (continuous_const (y:=7396))
 --> o : Integrable (fun x => 7396 * f x ^ 2) volume
 refine ⟨l,?_⟩
 --> ⊢ ∫ (x : X), 1 / √(‖x i - a‖ ^ 2 + e) * f x ^ 2 ≤ (T f i + 7396) / 172
 have m:=integral_mono ((l.const_mul 172).sub o) (integrable_finset_sum Finset.univ fun k _=>j k) (fun x=>by
  --> x : X
  --> ⊢ ((fun x => 172 * (1 / s x * f x ^ 2)) - fun x => 7396 * f x ^ 2) x ≤ ∑ i, (86 * p i x - 7396 * g i x ^ 2) * f x ^ 2
  have w:∑k,g k x^2≤1 := by
   simp only [g,div_pow,←Finset.sum_div]
   --> ⊢ (∑ i_1, ((x i).ofLp i_1 - a.ofLp i_1) ^ 2) / s x ^ 2 ≤ 1
   rw [div_le_one (by positivity),Real.sq_sqrt (by positivity),EuclideanSpace.real_norm_sq_eq]
   --> ⊢ ∑ i_1, ((x i).ofLp i_1 - a.ofLp i_1) ^ 2 ≤ ∑ i_1, (x i - a).ofLp i_1 ^ 2 + e
   simp [he.le]
  have z:=mul_le_mul_of_nonneg_right w (show 0≤(86/s x+7396)*f x^2 by positivity)
  --> z : (∑ k, g k x ^ 2) * ((86 / s x + 7396) * f x ^ 2) ≤ 1 * ((86 / s x + 7396) * f x ^ 2)
  simp only [Fin.sum_univ_three,p,Pi.sub_apply] at z ⊢
  --> z : (g 0 x ^ 2 + g 1 x ^ 2 + g 2 x ^ 2) * ((86 / s x + 7396) * f x ^ 2) ≤ 1 * ((86 / s x + 7396) * f x ^ 2)
  --> ⊢ 172 * (1 / s x * f x ^ 2) - 7396 * f x ^ 2 ≤ (86 * ((1 - g 0 x ^ 2) / s x) - 7396 * g 0 x ^ 2) * f x ^ 2 + (86 * ((1 - g 1 x ^ 2) / s x) - 7396 * g 1 x ^ 2) * f x ^ 2 + (86 * ((1 - g 2 x ^ 2) / s x) - 7396 * g 2 x ^ 2) * f x ^ 2
  linear_combination z)
 --> m : ∫ (x : X), ((fun x => 172 * (1 / s x * f x ^ 2)) - fun x => 7396 * f x ^ 2) x ≤ ∫ (x : X), ∑ i, (86 * p i x - 7396 * g i x ^ 2) * f x ^ 2
 rw [integral_sub' (l.const_mul 172) o,integral_const_mul,integral_const_mul,h.2.2.2,integral_finset_sum _ fun k _=>j k] at m
 --> m : (172 * ∫ (a : X), 1 / s a * f a ^ 2) - 7396 * 1 ≤ ∑ i, ∫ (a : X), (86 * p i a - 7396 * g i a ^ 2) * f a ^ 2
 have z:_≤T f i:=m.trans (Finset.sum_le_sum fun k _=>b k)
 --> z : (172 * ∫ (a : X), 1 / s a * f a ^ 2) - 7396 * 1 ≤ T f i
 dsimp only [s] at z
 --> z : (172 * ∫ (a_1 : X), 1 / √(‖a_1 i - a‖ ^ 2 + e) * f a_1 ^ 2) - 7396 * 1 ≤ T f i
 linarith
def B (f g:X→ℝ) (c:ℝ) := Integrable (fun x=>g x*f x^2) ∧ 0≤∫x,g x*f x^2 ∧ ∫x,g x*f x^2≤c
open Filter in
lemma hyd (h:St f) (i) (a:Space) : B f (fun x=>1/‖x i-a‖) ((T f i+7396)/172) := by
 have r (n:ℕ):=reg h i a (1/(n+1)) (by positivity)
 --> r : ∀ (n : ℕ), Integrable (fun x => 1 / √(‖x i - a‖ ^ 2 + 1 / (↑n + 1)) * f x ^ 2) volume ∧ ∫ (x : X), 1 / √(‖x i - a‖ ^ 2 + 1 / (↑n + 1)) * f x ^ 2 ≤ (T f i + 7396) / 172
 have c:=h.1.continuous
 --> c : Continuous f
 have p:0≤ᵐ[volume] fun x:X=>1/‖x i-a‖*f x^2:=.of_forall fun x=>by dsimp;/-> x : X  ⊢ 0 ≤ 1 / ‖x i - a‖ * f x ^ 2 -/ positivity
 have m:AEStronglyMeasurable (fun x:X=>1/‖x i-a‖*f x^2) volume:=Measurable.aestronglyMeasurable (by fun_prop)
 have l:∫⁻x,ENNReal.ofReal (1/‖x i-a‖*f x^2)≤.ofReal ((T f i+7396)/172) := by
  refine le_trans (lintegral_mono fun x=>?_) ((lintegral_liminf_le' (u:=atTop) fun n=>(r n).1.aemeasurable.ennreal_ofReal).trans ?_)
  --> x : X
  --> ⊢ … ≤ liminf (fun i_1 => ENNReal.ofReal (1 / √(‖x i - a‖ ^ 2 + 1 / (↑i_1 + 1)) * f x ^ 2)) atTop
  · by_cases z:‖x i-a‖=0
    --> z : ‖x i - a‖ = 0
    · simp [z]
    --> z : ¬‖x i - a‖ = 0
    have t:=ENNReal.tendsto_ofReal ((((tendsto_one_div_add_atTop_nhds_zero_nat.const_add (‖x i-a‖^2)).sqrt).inv₀ (by simpa using z)).mul_const (f x^2))
    --> t : Tendsto (fun a_1 => ENNReal.ofReal ((√(‖x i - a‖ ^ 2 + 1 / (↑a_1 + 1)))⁻¹ * f x ^ 2)) atTop (nhds (ENNReal.ofReal ((√(‖x i - a‖ ^ 2 + 0))⁻¹ * f x ^ 2)))
    simpa using t.liminf_eq.ge
  --> ⊢ liminf (fun i_1 => ∫⁻ (a_1 : X), ENNReal.ofReal (1 / √(‖a_1 i - a‖ ^ 2 + 1 / (↑i_1 + 1)) * f a_1 ^ 2)) atTop ≤ …
  · refine liminf_le_of_frequently_le' (.of_forall fun n=>?_)
    --> n : ℕ  ⊢ ∫⁻ (a_1 : X), ENNReal.ofReal (1 / √(‖a_1 i - a‖ ^ 2 + 1 / (↑n + 1)) * f a_1 ^ 2) ≤ …
    rw [←ofReal_integral_eq_lintegral_ofReal (r n).1 (.of_forall fun x=>by dsimp;/-> x : X  ⊢ 0 ≤ 1 / √(‖x i - a‖ ^ 2 + 1 / (↑n + 1)) * f x ^ 2 -/ positivity)]
    --> ⊢ ENNReal.ofReal (∫ (x : X), 1 / √(‖x i - a‖ ^ 2 + 1 / (↑n + 1)) * f x ^ 2) ≤ …
    exact ENNReal.ofReal_le_ofReal (r n).2
 refine ⟨⟨m,(hasFiniteIntegral_iff_ofReal p).2 (l.trans_lt (by simp))⟩,integral_nonneg_of_ae p,?_⟩
 --> ⊢ ∫ (x : X), (fun x => 1 / ‖x i - a‖) x * f x ^ 2 ≤ (T f i + 7396) / 172
 rw [integral_eq_lintegral_of_nonneg_ae p m]
 --> ⊢ (∫⁻ (a_1 : X), ENNReal.ofReal (1 / ‖a_1 i - a‖ * f a_1 ^ 2)).toReal ≤ (T f i + 7396) / 172
 exact ENNReal.toReal_le_of_le_ofReal (by unfold T;positivity) l
def K (f:X→ℝ):=(∑i,T f i)/2
def A (a:Space) (x:X):=∑i,1/‖x i-a‖
lemma ab (h:St f) (a) : B f (A a) (K f/86+1849) := by
 simp only [B,A,Finset.sum_mul]
 --> ⊢ Integrable (fun x => ∑ i, 1 / ‖x i - a‖ * f x ^ 2) volume ∧ 0 ≤ ∫ (x : X), ∑ i, 1 / ‖x i - a‖ * f x ^ 2 ∧ ∫ (x : X), ∑ i, 1 / ‖x i - a‖ * f x ^ 2 ≤ K f / 86 + 1849
 refine ⟨integrable_finset_sum _ fun i _=>(hyd h i a).1,by positivity,?_⟩
 --> ⊢ ∫ (x : X), ∑ i, 1 / ‖x i - a‖ * f x ^ 2 ≤ K f / 86 + 1849
 rw [integral_finset_sum _ fun i _=>(hyd h i a).1]
 --> ⊢ ∑ i, ∫ (a_1 : X), (fun x => 1 / ‖x i - a‖) a_1 * f a_1 ^ 2 ≤ K f / 86 + 1849
 refine (Finset.sum_le_sum fun i _=>(hyd h i a).2.2).trans ?_
 --> ⊢ ∑ i, (T f i + 7396) / 172 ≤ K f / 86 + 1849
 simp [←Finset.sum_div,Finset.sum_add_distrib,K]
 --> ⊢ (∑ x, T f x + 43 * 7396) / 172 ≤ (∑ x, T f x) / 2 / 86 + 1849
 linarith
abbrev L:=List (ℝ×Space)
def U (n:L) (x:X):=∑i,(n.map fun a=>a.1/‖x i-a.2‖).sum
lemma ub (h:St f) (n:L) (p:∀a∈n,0≤a.1) : B f (U n) ((n.map Prod.fst).sum*(K f/86+1849)) := by
 induction n with
 --> p : ∀ a ∈ [], 0 ≤ a.1  ⊢ B f (U []) ((List.map Prod.fst []).sum * (K f / 86 + 1849))
 | nil => simp [B,U]
 | cons a n ih =>
  --> a : ℝ × Space;  n : List (ℝ × Space)
  --> ih : (∀ a ∈ n, 0 ≤ a.1) → B f (U n) ((List.map Prod.fst n).sum * (K f / 86 + 1849))
  --> p : ∀ a_1 ∈ a :: n, 0 ≤ a_1.1
  --> ⊢ B f (U (a :: n)) ((List.map Prod.fst (a :: n)).sum * (K f / 86 + 1849))
  obtain ⟨p,q⟩:=List.forall_mem_cons.1 p
  --> p : 0 ≤ a.1;  q : ∀ x ∈ n, 0 ≤ x.1
  obtain ⟨b,c,d⟩:=ih q
  --> b : Integrable (fun x => U n x * f x ^ 2) volume;  c : 0 ≤ ∫ (x : X), U n x * f x ^ 2
  --> d : ∫ (x : X), U n x * f x ^ 2 ≤ (List.map Prod.fst n).sum * (K f / 86 + 1849)
  obtain ⟨u,v,w⟩:=ab h a.2
  --> u : Integrable (fun x => A a.2 x * f x ^ 2) volume;  v : 0 ≤ ∫ (x : X), A a.2 x * f x ^ 2
  --> w : ∫ (x : X), A a.2 x * f x ^ 2 ≤ K f / 86 + 1849
  have e x:U (a::n) x*f x^2=a.1*(A a.2 x*f x^2)+U n x*f x^2 := by
   simp [U,A,Finset.sum_add_distrib,div_eq_mul_inv,←Finset.mul_sum];/-> ⊢ (a.1 * ∑ i, ‖x i - a.2‖⁻¹ + ∑ x_1, (List.map (fun a => a.1 * ‖x x_1 - a.2‖⁻¹) n).sum) * f x ^ 2 = a.1 * ((∑ i, ‖x i - a.2‖⁻¹) * f x ^ 2) + (∑ x_1, (List.map (fun a => a.1 * ‖x x_1 - a.2‖⁻¹) n).sum) * f x ^ 2 -/ ring
  simp only [B,e,List.map_cons,List.sum_cons]
  --> ⊢ Integrable (fun x => a.1 * (A a.2 x * f x ^ 2) + U n x * f x ^ 2) volume ∧ 0 ≤ ∫ (x : X), a.1 * (A a.2 x * f x ^ 2) + U n x * f x ^ 2 ∧ ∫ (x : X), a.1 * (A a.2 x * f x ^ 2) + U n x * f x ^ 2 ≤ (a.1 + (List.map Prod.fst n).sum) * (K f / 86 + 1849)
  rw [integral_add (u.const_mul _) b,integral_const_mul]
  --> ⊢ … ∧ 0 ≤ (a.1 * ∫ (a_1 : X), A a.2 a_1 * f a_1 ^ 2) + ∫ (a : X), U n a * f a ^ 2 ∧ (a.1 * ∫ (a_1 : X), A a.2 a_1 * f a_1 ^ 2) + ∫ (a : X), U n a * f a ^ 2 ≤ …
  exact ⟨(u.const_mul _).add b,by nlinarith,by nlinarith⟩
def G (n:L):=(∀a∈n,0≤a.1) ∧ (n.map Prod.fst).sum=43
def I (n:L) (f:X→ℝ):=Integrable fun x=>coulomb n x*f x^2
def P (n:L) (f:X→ℝ):=∫x,coulomb n x*f x^2
abbrev E (n:L):=(molecule 43 22 n).energy
variable {n m:L}
lemma pb (h:St f) (g:G n) (i:I n f) : -K f/2-79507≤P n f := by
 obtain ⟨a,_,b⟩:=ub h n g.1
 --> a : Integrable (fun x => U n x * f x ^ 2) volume;  left✝ : 0 ≤ ∫ (x : X), U n x * f x ^ 2
 --> b : ∫ (x : X), U n x * f x ^ 2 ≤ (List.map Prod.fst n).sum * (K f / 86 + 1849)
 have c:_≤P n f:=integral_mono a.neg i (fun x=>by
  --> x : Fin 43 → Space  ⊢ (-fun x => U n x * f x ^ 2) x ≤ coulomb n x * f x ^ 2
  simp only [Pi.neg_apply,coulomb,U,Finset.sum_sub_distrib,sub_mul,neg_le_sub_iff_le_add,le_add_iff_nonneg_left]
  --> ⊢ 0 ≤ (∑ x_1, ∑ j < x_1, 1 / ‖x x_1 - x j‖) * f x ^ 2
  positivity)
 --> c : ∫ (x : Fin 43 → Space), (-fun x => U n x * f x ^ 2) x ≤ P n f
 rw [integral_neg'] at c
 --> c : -∫ (a : Fin 43 → Space), U n a * f a ^ 2 ≤ P n f
 rw [g.2] at b
 --> b : ∫ (x : X), U n x * f x ^ 2 ≤ 43 * (K f / 86 + 1849)
 linarith
lemma en (h:St f) (n) : (I n f→E n f=K f+P n f+nuclearRepulsion n) ∧ (¬I n f→E n f=0) := by
 have j i:=integrable_finset_sum Finset.univ fun k _=>di h (ee i k)
 --> j : ∀ (i : Fin 43), Integrable (fun a => ∑ i_1, D f (ee i i_1) a ^ 2) volume
 have k:=(integrable_finset_sum Finset.univ fun i _=>j i).div_const 2
 --> k : Integrable (fun x => (∑ i, ∑ i_1, D f (ee i i_1) x ^ 2) / 2) volume
 have c:=iq h (continuous_const (y:=nuclearRepulsion n))
 --> c : Integrable (fun x => nuclearRepulsion n * f x ^ 2) volume
 have e:E n f=∫x,((∑i,∑k,D f (ee i k) x^2)/2+nuclearRepulsion n*f x^2)+coulomb n x*f x^2 := by
  refine integral_congr_ae (.of_forall fun x=>?_)
  --> x : Fin 43 → Space
  --> ⊢ (fun x => kinetic (molecule 43 22 n).mass f x + (molecule 43 22 n).potential x * f x ^ 2) x = (fun x => …) x
  simp only [kinetic,molecule,D,ee,←Finset.sum_div];/-> ⊢ (∑ i, ∑ i_1, (fderiv ℝ f x) (Pi.single i (EuclideanSpace.single i_1 1)) ^ 2) / (2 * 1) + (coulomb n x + nuclearRepulsion n) * f x ^ 2 = (∑ i, ∑ k, (fderiv ℝ f x) (Pi.single i (EuclideanSpace.single k 1)) ^ 2) / 2 + nuclearRepulsion n * f x ^ 2 + coulomb n x * f x ^ 2 -/ ring
 rw [e]
 --> ⊢ (I n f → ∫ (x : X), (∑ i, ∑ k, D f (ee i k) x ^ 2) / 2 + nuclearRepulsion n * f x ^ 2 + coulomb n x * f x ^ 2 = K f + P n f + nuclearRepulsion n) ∧ (¬I n f → ∫ (x : X), (∑ i, ∑ k, D f (ee i k) x ^ 2) / 2 + nuclearRepulsion n * f x ^ 2 + coulomb n x * f x ^ 2 = 0)
 refine ⟨fun i=>?_,fun i=>integral_undef fun z=>i ((integrable_add_iff_integrable_right' (k.fun_add c)).1 z)⟩
 --> i : I n f
 --> ⊢ ∫ (x : X), (∑ i, ∑ k, D f (ee i k) x ^ 2) / 2 + nuclearRepulsion n * f x ^ 2 + coulomb n x * f x ^ 2 = K f + P n f + nuclearRepulsion n
 rw [integral_add (k.fun_add c) i,integral_add k c,integral_div,integral_const_mul,h.2.2.2,integral_finset_sum _ fun i _=>j i]
 --> ⊢ (∑ i, ∫ (a : X), ∑ i_1, D f (ee i i_1) a ^ 2) / 2 + nuclearRepulsion n * 1 + ∫ (a : X), coulomb n a * f a ^ 2 = K f + P n f + nuclearRepulsion n
 simp only [fun i=>integral_finset_sum Finset.univ fun k _=>di h (ee i k),K,T,P];/-> ⊢ (∑ x, ∑ i, ∫ (a : X), D f (ee x i) a ^ 2) / 2 + nuclearRepulsion n * 1 + ∫ (a : X), coulomb n a * f a ^ 2 = ((∑ i, ∑ k, ∫ (x : X), D f (ee i k) x ^ 2) / 2 + ∫ (x : Fin 43 → Space), coulomb n x * f x ^ 2) + nuclearRepulsion n -/ ring
lemma scale (h:St f) (l:ℝ) (p:0<l) : ∃g,St g ∧ K g=l^2*K f ∧ P [] g=l*P [] f := by
 obtain ⟨c,hc⟩:∃c:ℝ,c^2=l^Module.finrank ℝ X:=⟨_,Real.sq_sqrt (by positivity)⟩
 have s (u:X→ℝ):∫x,c^2*u (l•x)=∫x,u x := by
  rw [integral_const_mul,Measure.integral_comp_smul_of_nonneg volume u l (hR:=p.le),hc,smul_eq_mul,mul_inv_cancel_left₀ (by positivity)]
 let g x:=c*f (l•x)
 have d v x:D g v x^2=l^2*(c^2*D f v (l•x)^2) := by
  have q:HasFDerivAt g _ x:=((h.1.differentiable (by simp) (l•x)).hasFDerivAt.comp x ((hasFDerivAt_id x).const_smul l)).const_mul c
  --> q : HasFDerivAt g (c • fderiv ℝ f (l • x) ∘SL (l • ContinuousLinearMap.id ℝ X)) x
  simp [D,q.fderiv];/-> ⊢ (c * (l * (fderiv ℝ f (l • x)) v)) ^ 2 = l ^ 2 * (c ^ 2 * (fderiv ℝ f (l • x)) v ^ 2) -/ ring
 refine ⟨g,⟨contDiff_const.mul (h.1.comp (contDiff_const_smul l)),(h.2.1.comp_smul p.ne').mul_left,?_,?_⟩,?_,?_⟩
 --> ⊢ (molecule 43 22 []).Allowed g
 · intro i j a b x
   --> i j : Fin 43;  a : i ≠ j;  b : ↑i < 22 ↔ ↑j < 22;  x : Fin 43 → Space
   --> ⊢ g (x ∘ ⇑(Equiv.swap i j)) = -g x
   exact (congrArg (c*·) (h.2.2.1 i j a b (l•x))).trans (mul_neg _ _)
 --> ⊢ ∫ (x : Fin 43 → Space), g x ^ 2 = 1
 · simp only [g,mul_pow]
   --> ⊢ ∫ (x : Fin 43 → Space), c ^ 2 * f (l • x) ^ 2 = 1
   exact (s fun x=>f x^2).trans h.2.2.2
 --> ⊢ K g = l ^ 2 * K f
 · have q v:∫x,D g v x^2=l^2*∫x,D f v x^2 := by
    simp only [d];/-> ⊢ ∫ (x : X), l ^ 2 * (c ^ 2 * D f v (l • x) ^ 2) = l ^ 2 * ∫ (x : X), D f v x ^ 2 -/ rw [integral_const_mul,s fun x=>D f v x^2]
   simp only [K,T,q,←Finset.mul_sum];/-> ⊢ (l ^ 2 * ∑ i, ∑ i_1, ∫ (x : X), D f (ee i i_1) x ^ 2) / 2 = l ^ 2 * ((∑ i, ∑ k, ∫ (x : X), D f (ee i k) x ^ 2) / 2) -/ ring
 --> ⊢ P [] g = l * P [] f
 · unfold P
   --> ⊢ ∫ (x : Fin 43 → Space), coulomb [] x * g x ^ 2 = l * ∫ (x : Fin 43 → Space), coulomb [] x * f x ^ 2
   rw [←s fun x=>coulomb [] x*f x^2,←integral_const_mul]
   --> ⊢ ∫ (x : Fin 43 → Space), coulomb [] x * g x ^ 2 = ∫ (a : X), l * (c ^ 2 * (coulomb [] (l • a) * f (l • a) ^ 2))
   congr 1;funext x
   --> x : Fin 43 → Space  ⊢ coulomb [] x * g x ^ 2 = l * (c ^ 2 * (coulomb [] (l • x) * f (l • x) ^ 2))
   simp [coulomb,←smul_sub,norm_smul,abs_of_pos p,←Finset.sum_mul,g]
   --> ⊢ (∑ x_1, ∑ x_2 < x_1, ‖x x_1 - x x_2‖⁻¹) * (c * f (l • x)) ^ 2 = l * (c ^ 2 * ((∑ i, ∑ i_1 < i, ‖x i - x i_1‖⁻¹) * l⁻¹ * f (l • x) ^ 2))
   field_simp
lemma kp (f):0≤K f := by unfold K T;/-> ⊢ 0 ≤ (∑ i, ∑ k, ∫ (x : X), D f (ee i k) x ^ 2) / 2 -/ positivity
lemma cs (n) (x:X):coulomb n x=coulomb [] x-U n x := by simp [coulomb,U]
lemma ii (h:St f) (g:G n):I n f↔I [] f := by
 simp only [I,cs n,sub_mul]
 --> ⊢ Integrable (fun x => coulomb [] x * f x ^ 2 - U n x * f x ^ 2) volume ↔ Integrable (fun x => coulomb [] x * f x ^ 2) volume
 exact integrable_add_iff_integrable_left' (ub h n g.1).1.neg
lemma pp (h:St f) (g:G n) (i:I n f):P n f=P [] f-∫x,U n x*f x^2 := by
 simp only [P,cs n,sub_mul]
 --> ⊢ ∫ (x : Fin 43 → Space), coulomb [] x * f x ^ 2 - U n x * f x ^ 2 = (∫ (x : Fin 43 → Space), coulomb [] x * f x ^ 2) - ∫ (x : X), U n x * f x ^ 2
 exact integral_sub ((ii h g).1 i) (ub h n g.1).1
abbrev W (n:L):=(molecule 43 22 n).groundEnergy
lemma wl (h:St f) (g:G n):W n≤E n f := by
 refine csInf_le ⟨min 0 (nuclearRepulsion n-79507),?_⟩ ⟨f,h,rfl⟩
 --> ⊢ min 0 (nuclearRepulsion n - 79507) ∈ lowerBounds ((molecule 43 22 n).energy '' {ψ | (molecule 43 22 n).IsState ψ})
 rintro _ ⟨u,v,rfl⟩
 --> u : (Fin 43 → Space) → ℝ;  v : u ∈ {ψ | (molecule 43 22 n).IsState ψ}
 --> ⊢ min 0 (nuclearRepulsion n - 79507) ≤ (molecule 43 22 n).energy u
 by_cases i:I n u
 --> i : I n u
 · exact min_le_of_right_le (by linarith [(en v n).1 i,pb v g i,kp u])
 --> i : ¬I n u
 · exact min_le_of_left_le ((en v n).2 i).ge
lemma wu (h:St f) (g:G n) (z:0≤nuclearRepulsion n):W n≤nuclearRepulsion n := by
 have c:Continuous fun l:ℝ=>max 0 (l^2*K f+l*P [] f+nuclearRepulsion n):=by fun_prop
 have t:W n≤_:=ge_of_tendsto (c.continuousWithinAt (s:=Set.Ioi 0) (x:=0)) (eventually_nhdsWithin_of_forall fun l p=>by
  --> l : ℝ;  p : l ∈ Set.Ioi 0  ⊢ W n ≤ max 0 (l ^ 2 * K f + l * P [] f + nuclearRepulsion n)
  obtain ⟨u,v,a,b⟩:=scale h l p
  --> u : (Fin 43 → Space) → ℝ;  v : St u;  a : K u = l ^ 2 * K f;  b : P [] u = l * P [] f
  apply (wl v g).trans
  --> ⊢ E n u ≤ max 0 (l ^ 2 * K f + l * P [] f + nuclearRepulsion n)
  by_cases i:I n u
  --> i : I n u
  · exact le_max_of_le_right (by linarith [(en v n).1 i,pp v g i,(ub v n g.1).2.1])
  --> i : ¬I n u
  · exact le_max_of_le_left ((en v n).2 i).le)
 --> t : W n ≤ (fun l => max 0 (l ^ 2 * K f + l * P [] f + nuclearRepulsion n)) 0
 simpa [z] using t
lemma cmpW (g:G n) (k:G m) (z:0≤nuclearRepulsion n) (a b) (e:∀x,U n x=U m x+A a x-A b x) (d:nuclearRepulsion m≤nuclearRepulsion n+3):W m≤W n+3702.03 := by
 by_cases ne:∃f,St f
 swap
 --> ne : ¬∃ f, St f
 · have q r:W r=0 := by
    have :{f|(molecule 43 22 r).IsState f}=∅:=Set.eq_empty_of_forall_notMem fun f h=>ne ⟨f,h⟩
    simp [W,Particles.groundEnergy,this]
   norm_num [q]
 --> ne : ∃ f, St f
 obtain ⟨u,v⟩:=ne
 --> u : (Fin 43 → Space) → ℝ;  v : St u
 obtain ⟨_,⟨f,h,rfl⟩,l⟩:=exists_lt_of_csInf_lt (s:=E n '' {f|St f}) ⟨_,u,v,rfl⟩ (lt_add_one (W n))
 --> f : (Fin 43 → Space) → ℝ;  h : f ∈ {f | St f};  l : E n f < W n + 1
 have w:=wl h k
 --> w : W m ≤ E m f
 have j:=(ii h g).trans (ii h k).symm
 --> j : I n f ↔ I m f
 by_cases i:I n f
 --> i : I n f
 · have q:=pp h g i
   --> q : P n f = P [] f - ∫ (x : X), U n x * f x ^ 2
   simp only [e,sub_mul,add_mul] at q
   --> q : P n f = P [] f - ∫ (x : X), U m x * f x ^ 2 + A a x * f x ^ 2 - A b x * f x ^ 2
   have r:=(ub h m k.1).1
   --> r : Integrable (fun x => U m x * f x ^ 2) volume
   rw [integral_sub (r.fun_add (ab h a).1) (ab h b).1,integral_add r (ab h a).1] at q
   --> q : P n f = P [] f - (((∫ (a : X), U m a * f a ^ 2) + ∫ (a_1 : X), A a a_1 * f a_1 ^ 2) - ∫ (a : X), A b a * f a ^ 2)
   have kk:K f≤159016 := by linarith [(en h n).1 i,pb h g i,wu h g z]
   have aa:=(ab h a).2.2
   --> aa : ∫ (x : X), A a x * f x ^ 2 ≤ K f / 86 + 1849
   have bb:=(ab h b).2.1
   --> bb : 0 ≤ ∫ (x : X), A b x * f x ^ 2
   rw [show (3702.03:ℝ)=370203/100 by norm_num]
   --> ⊢ W m ≤ W n + 370203 / 100
   linear_combination d+w+l.le+(en h m).1 (j.1 i)-(en h n).1 i+pp h k (j.1 i)-q+aa+bb+kk/86
 --> i : ¬I n f
 · linarith [(en h n).2 i,(en h m).2 (mt j.2 i)]
lemma nd (h:Facts):nuclearRepulsion nuclei≤nuclearRepulsion changed ∧ nuclearRepulsion changed≤nuclearRepulsion nuclei+3 := by
 have t (x a b:ℝ) (h:0≤b ∧ a^2≤x⁻¹ ∧ x⁻¹≤b^2):a≤(√x)⁻¹ ∧ (√x)⁻¹≤b := by
  rw [←Real.sqrt_inv]
  exact ⟨Real.le_sqrt_of_sq_le h.2.1,Real.sqrt_le_iff.2 ⟨h.1,h.2.2⟩⟩
 have : 84/1000≤‖(!₂[-0.009, -0.051, -5.689]:Space)-!₂[-0.036, 2.069, 5.952]‖⁻¹ ∧ ‖(!₂[-0.009, -0.051, -5.689]:Space)-!₂[-0.036, 2.069, 5.952]‖⁻¹≤85/1000 := by
  rw [EuclideanSpace.norm_eq];apply t;simp [Fin.sum_univ_three];norm_num
 have : 106/1000≤‖(!₂[-0.028, -0.866, -2.928]:Space)-!₂[-0.036, 2.069, 5.952]‖⁻¹ ∧ ‖(!₂[-0.028, -0.866, -2.928]:Space)-!₂[-0.036, 2.069, 5.952]‖⁻¹≤107/1000 := by
  rw [EuclideanSpace.norm_eq];apply t;simp [Fin.sum_univ_three];norm_num
 have : 140/1000≤‖(!₂[0.043, 1.398, -1.151]:Space)-!₂[-0.036, 2.069, 5.952]‖⁻¹ ∧ ‖(!₂[0.043, 1.398, -1.151]:Space)-!₂[-0.036, 2.069, 5.952]‖⁻¹≤141/1000 := by
  rw [EuclideanSpace.norm_eq];apply t;simp [Fin.sum_univ_three];norm_num
 have : 81/1000≤‖(!₂[-1.641, 1.128, -6.102]:Space)-!₂[-0.036, 2.069, 5.952]‖⁻¹ ∧ ‖(!₂[-1.641, 1.128, -6.102]:Space)-!₂[-0.036, 2.069, 5.952]‖⁻¹≤82/1000 := by
  rw [EuclideanSpace.norm_eq];apply t;simp [Fin.sum_univ_three];norm_num
 have : 81/1000≤‖(!₂[1.689, 1.028, -6.109]:Space)-!₂[-0.036, 2.069, 5.952]‖⁻¹ ∧ ‖(!₂[1.689, 1.028, -6.109]:Space)-!₂[-0.036, 2.069, 5.952]‖⁻¹≤82/1000 := by
  … (48 more lines like those above)
  rw [EuclideanSpace.norm_eq];apply t;simp [Fin.sum_univ_three];norm_num
 simp only [nuclearRepulsion,nuclei,changed,List.map_cons,List.map_nil,List.sum_cons,List.sum_nil,div_eq_mul_inv]
 constructor <;> linarith
theorem main : Facts → Claim (-3702.03) ∧ ¬Claim (3702.04) := by
 intro h
 --> h : Facts
 have d:=nd h
 --> d : nuclearRepulsion nuclei ≤ nuclearRepulsion changed ∧ nuclearRepulsion changed ≤ nuclearRepulsion nuclei + 3
 have g:G nuclei:=by simp [G,nuclei,-Prod.forall];/-> ⊢ 6 + (6 + (6 + (1 + (1 + (1 + (1 + (1 + (1 + (1 + (1 + (4 + (6 + (5 + (1 + 1)))))))))))))) = 43 -/ norm_num
 have k:G changed:=by simp [G,changed,-Prod.forall];/-> ⊢ 6 + (6 + (6 + (1 + (1 + (1 + (1 + (1 + (1 + (1 + (1 + (3 + (7 + (5 + (1 + 1)))))))))))))) = 43 -/ norm_num
 have z:0≤nuclearRepulsion nuclei:=by
  simp only [nuclearRepulsion,nuclei,List.map_cons,List.map_nil,List.sum_cons,List.sum_nil];positivity
 obtain ⟨a,b,e⟩:∃a b,∀x,U nuclei x=U changed x+A a x-A b x := by
  refine ⟨!₂[-0.036,2.069,5.952],!₂[0.007,-0.125,3.719],fun x=>?_⟩
  --> x : X  ⊢ U nuclei x = U changed x + A !₂[-36e-3, 2.069, 5.952] x - A !₂[7e-3, -0.125, 3.719] x
  simp only [U,A,←Finset.sum_add_distrib,←Finset.sum_sub_distrib]
  --> ⊢ ∑ i, (List.map (fun a => a.1 / ‖x i - a.2‖) nuclei).sum = ∑ x_1, ((List.map (fun a => a.1 / ‖x x_1 - a.2‖) changed).sum + 1 / ‖x x_1 - !₂[-36e-3, 2.069, 5.952]‖ - 1 / ‖x x_1 - !₂[7e-3, -0.125, 3.719]‖)
  refine Finset.sum_congr rfl fun i _=>?_
  --> i : Fin 43;  x✝ : i ∈ Finset.univ
  --> ⊢ … = (List.map (fun a => a.1 / ‖x i - a.2‖) changed).sum + 1 / ‖x i - !₂[-36e-3, 2.069, 5.952]‖ - 1 / ‖x i - !₂[7e-3, -0.125, 3.719]‖
  simp only [nuclei,changed,List.map_cons,List.sum_cons];ring
 have p:=cmpW g k z a b e d.2
 --> p : W changed ≤ W nuclei + 3702.03
 have q:=cmpW k g (z.trans d.1) b a (fun x=>by linarith [e x]) (by linarith)
 --> q : W nuclei ≤ W changed + 3702.03
 unfold Claim quantity
 --> ⊢ -3702.03 ≤ (molecule 43 22 changed).groundEnergy - (molecule 43 22 nuclei).groundEnergy ∧ ¬3702.04 ≤ (molecule 43 22 changed).groundEnergy - (molecule 43 22 nuclei).groundEnergy
 constructor <;> linarith
end
```
